# BeLiH⁺: pole strength: bounds proved in Lean

## Problem

I want rigorous lower and upper bounds on the pole strength for removing an electron from the cluster BeLiH⁺ with one Be–H bond stretched to about 1.5 times its length. That is the squared norm of the Dyson spin orbital, so it lies between 0 and 1. The initial state is the lowest with the symmetry ²Σ⁺ (total spin 1/2, orbital angular momentum 0 about the axis, even under reflection in a plane that contains the axis). The final state has one electron fewer, and is the lowest with the symmetry ¹Σ⁺ (total spin 0, orbital angular momentum 0 about the axis, even under reflection in a plane that contains the axis). The Hamiltonian is the nonrelativistic Coulomb one, with fixed point nuclei, and the energy includes their repulsion. The Lean file below gives their positions in bohr.

## Result

The exact value is between 0 and 1.000000000000000000000000000000000000000000000000000000000000000000000000000000….

## The claim in Lean 4

```lean
import Mathlib

open MeasureTheory

abbrev Space := EuclideanSpace ℝ (Fin 3)

/-- `N` quantum particles: their masses, their potential energy, and a condition on their wave function. -/
structure Particles (N : ℕ) where
  mass : Fin N → ℝ
  potential : (Fin N → Space) → ℝ
  Allowed : ((Fin N → Space) → ℝ) → Prop

def Particles.IsState {N : ℕ} (S : Particles N) (ψ : (Fin N → Space) → ℝ) : Prop :=
  ContDiff ℝ (⊤ : ℕ∞) ψ ∧ HasCompactSupport ψ ∧ S.Allowed ψ ∧ ∫ x, ψ x ^ 2 = 1

noncomputable def kinetic {N : ℕ} (mass : Fin N → ℝ) (ψ : (Fin N → Space) → ℝ)
    (x : Fin N → Space) : ℝ :=
  ∑ i, ∑ k, fderiv ℝ ψ x (Pi.single i (EuclideanSpace.single k 1)) ^ 2 / (2 * mass i)

noncomputable def Particles.energy {N : ℕ} (S : Particles N) (ψ : (Fin N → Space) → ℝ) : ℝ :=
  ∫ x, (kinetic S.mass ψ x + S.potential x * ψ x ^ 2)

noncomputable def Particles.groundEnergy {N : ℕ} (S : Particles N) : ℝ :=
  sInf (S.energy '' {ψ | S.IsState ψ})

/-- The Pauli principle for electrons, of which the first `up` have spin up and the rest spin down. -/
def Pauli {N : ℕ} (up : ℕ) (ψ : (Fin N → Space) → ℝ) : Prop :=
  ∀ i j : Fin N, i ≠ j → (i.val < up ↔ j.val < up) → ∀ x, ψ (x ∘ Equiv.swap i j) = -ψ x

/-- The Coulomb energy of electrons at `x`, among nuclei given as (charge, position). -/
noncomputable def coulomb {N : ℕ} (nuclei : List (ℝ × Space)) (x : Fin N → Space) : ℝ :=
  ∑ i, ((∑ j ∈ Finset.Iio i, 1 / ‖x i - x j‖) - (nuclei.map fun n => n.1 / ‖x i - n.2‖).sum)

/-- The Coulomb repulsion of the nuclei, with each pair counted once. -/
noncomputable def nuclearRepulsion : List (ℝ × Space) → ℝ
  | [] => 0
  | n :: rest => (rest.map fun m => n.1 * m.1 / ‖n.2 - m.2‖).sum + nuclearRepulsion rest

/-- `N` electrons, `up` of them with spin up, among fixed nuclei. -/
noncomputable def molecule (N up : ℕ) (nuclei : List (ℝ × Space)) : Particles N where
  mass _ := 1
  potential x := coulomb nuclei x + nuclearRepulsion nuclei
  Allowed := Pauli up

/-- The same particles, with a further condition on their wave function. -/
def Particles.restrict {N : ℕ} (S : Particles N) (P : ((Fin N → Space) → ℝ) → Prop) : Particles N :=
  { S with Allowed := fun ψ => S.Allowed ψ ∧ P ψ }

/-- The same particles, with `V` added to their potential energy. -/
def Particles.perturb {N : ℕ} (S : Particles N) (V : (Fin N → Space) → ℝ) : Particles N :=
  { S with potential := fun x => S.potential x + V x }

/-- The energy levels, by the min-max principle. They are counted from 0, with multiplicity. -/
noncomputable def Particles.level {N : ℕ} (S : Particles N) (k : ℕ) : ℝ :=
  sInf {E | ∃ ψ : Fin (k + 1) → (Fin N → Space) → ℝ, ∀ c : Fin (k + 1) → ℝ, ∑ a, c a ^ 2 = 1 →
    S.IsState (∑ a, c a • ψ a) ∧ S.energy (∑ a, c a • ψ a) ≤ E}

noncomputable def mean {N : ℕ} (f ψ : (Fin N → Space) → ℝ) : ℝ :=
  ∫ x, f x * ψ x ^ 2

/-- The value of `A` in the ground state, or its least value if there are several: the lower limit of
`A ψ` as the energy of `ψ` tends to the lowest. -/
noncomputable def Particles.groundValue {N : ℕ} (S : Particles N) (A : ((Fin N → Space) → ℝ) → ℝ) : ℝ :=
  sSup {a | ∃ ε > 0, ∀ ψ, S.IsState ψ → S.energy ψ ≤ S.groundEnergy + ε → a ≤ A ψ}

/-- Fock's condition that the spin can't be raised. With `Pauli up`, it makes the total spin exactly `up - N / 2`. -/
def PureSpin {N : ℕ} (up : ℕ) (ψ : (Fin N → Space) → ℝ) : Prop :=
  ∀ j : Fin N, up ≤ j.val → ∀ x, ψ x = ∑ i : Fin N with i.val < up, ψ (x ∘ Equiv.swap i j)

/-- Applying `g` to all the positions at once multiplies `ψ` by `s`. -/
def HasSign {N : ℕ} (g : Space → Space) (s : ℝ) (ψ : (Fin N → Space) → ℝ) : Prop :=
  ∀ x, ψ (g ∘ x) = s * ψ x

noncomputable def rotateAboutZ (θ : ℝ) (r : Space) : Space :=
  !₂[Real.cos θ * r 0 - Real.sin θ * r 1, Real.sin θ * r 0 + Real.cos θ * r 1, r 2]

/-- `ψ` combines only the total orbital angular momenta `m` and `-m` about the z axis. -/
def HasAxialMomentum {N : ℕ} (m : ℕ) (ψ : (Fin N → Space) → ℝ) : Prop :=
  ∀ θ x, ψ (rotateAboutZ θ ∘ x) + ψ (rotateAboutZ (-θ) ∘ x) = 2 * Real.cos (m * θ) * ψ x

/-- The value of `A` between the lowest states of `S` and `T`: the lower limit of `A ψ φ` as the
energies of `ψ` and `φ` tend to the lowest. -/
noncomputable def transitionValue {N M : ℕ} (S : Particles N) (T : Particles M)
    (A : ((Fin N → Space) → ℝ) → ((Fin M → Space) → ℝ) → ℝ) : ℝ :=
  sSup {a | ∃ ε > 0, ∀ ψ φ, S.IsState ψ → T.IsState φ →
    S.energy ψ ≤ S.groundEnergy + ε → T.energy φ ≤ T.groundEnergy + ε → a ≤ A ψ φ}

noncomputable def nuclei : List (ℝ × Space) :=
  [(4, !₂[0, 0, -1.566]), (3, !₂[0, 0, 3.863]), (1, !₂[0, 0, -5.325])]

noncomputable def before : Particles 7 :=
  (molecule 7 4 nuclei).restrict fun ψ =>
    PureSpin 4 ψ ∧
    HasAxialMomentum 0 ψ ∧
    HasSign (fun r => !₂[r 0, -r 1, r 2]) 1 ψ

noncomputable def after : Particles 6 :=
  (molecule 6 3 nuclei).restrict fun ψ =>
    PureSpin 3 ψ ∧
    HasAxialMomentum 0 ψ ∧
    HasSign (fun r => !₂[r 0, -r 1, r 2]) 1 ψ

noncomputable def quantity : ℝ :=
  transitionValue before after fun ψ φ =>
    4 * ∫ r : Space, (∫ x, φ x * ψ (Fin.cons r x)) ^ 2

def Claim (bound : ℝ) : Prop :=
  bound ≤ quantity
```

No numerical facts are assumed, so `Facts` below is just `True`.

## Proof

Comments that start with `-->` or `/->` are Lean's own output: what is new in the first goal and its hypotheses before the next tactic, apart from very long entries. In them, … is a subterm that hasn't changed since that goal or hypothesis was last shown.

```lean
-- Left out here: 733 repetitive declarations (Config, unit, unitOf, …, rdm₁_add_rdm₁_le).
section
open QM
theorem same {ψ : Config 7 → ℝ} (h : Pauli 4 ψ) (d : Space → ℝ) (i : Fin 7) (hi : i.val < 4) :
    rdm₁ ψ i d d = rdm₁ ψ 0 d d := …  -- left out, as it's proved elsewhere
theorem pole {ψ : Config 7 → ℝ} {φ : Config 6 → ℝ} (a : before.IsState ψ) (b : after.IsState φ) :
    4 * ∫ r : Space, (∫ x, φ x * ψ (Fin.cons r x)) ^ 2 ≤ 1 := …  -- left out, as it's proved elsewhere
theorem both : 0 ≤ quantity ∧ quantity ≤ 1 := …  -- left out, as it's proved elsewhere
theorem main : Facts → Claim (0) ∧ ¬Claim (1.0000000000000000000000000000000000000000000000000000000000000000000000000000000000000000000000000001) :=
  fun _ => ⟨both.1, fun h => absurd (le_trans h both.2) (by norm_num)⟩
end
```
